# Be₂²⁺: mass polarisation: bounds proved in Lean

## Problem

I want rigorous lower and upper bounds on the correlation of the electrons' momenta, which sets the specific mass shift, in the ground state of Be₂²⁺ with its nuclei 8 bohr apart. That is the mean of pᵢ · pⱼ summed over the pairs of electrons, in atomic units. The Hamiltonian is the nonrelativistic Coulomb one, with fixed point nuclei, whose positions the Lean file below gives in bohr. If the lowest level is degenerate, I want the least value over its real wave functions.

## Result

The exact value is between -109.83 and 299.471.

## The claim in Lean 4

```lean
import Mathlib

open MeasureTheory

abbrev Space := EuclideanSpace ℝ (Fin 3)

/-- `N` quantum particles: their masses, their potential energy, and a condition on their wave function. -/
structure Particles (N : ℕ) where
  mass : Fin N → ℝ
  potential : (Fin N → Space) → ℝ
  Allowed : ((Fin N → Space) → ℝ) → Prop

def Particles.IsState {N : ℕ} (S : Particles N) (ψ : (Fin N → Space) → ℝ) : Prop :=
  ContDiff ℝ (⊤ : ℕ∞) ψ ∧ HasCompactSupport ψ ∧ S.Allowed ψ ∧ ∫ x, ψ x ^ 2 = 1

noncomputable def kinetic {N : ℕ} (mass : Fin N → ℝ) (ψ : (Fin N → Space) → ℝ)
    (x : Fin N → Space) : ℝ :=
  ∑ i, ∑ k, fderiv ℝ ψ x (Pi.single i (EuclideanSpace.single k 1)) ^ 2 / (2 * mass i)

noncomputable def Particles.energy {N : ℕ} (S : Particles N) (ψ : (Fin N → Space) → ℝ) : ℝ :=
  ∫ x, (kinetic S.mass ψ x + S.potential x * ψ x ^ 2)

noncomputable def Particles.groundEnergy {N : ℕ} (S : Particles N) : ℝ :=
  sInf (S.energy '' {ψ | S.IsState ψ})

/-- The Pauli principle for electrons, of which the first `up` have spin up and the rest spin down. -/
def Pauli {N : ℕ} (up : ℕ) (ψ : (Fin N → Space) → ℝ) : Prop :=
  ∀ i j : Fin N, i ≠ j → (i.val < up ↔ j.val < up) → ∀ x, ψ (x ∘ Equiv.swap i j) = -ψ x

/-- The Coulomb energy of electrons at `x`, among nuclei given as (charge, position). -/
noncomputable def coulomb {N : ℕ} (nuclei : List (ℝ × Space)) (x : Fin N → Space) : ℝ :=
  ∑ i, ((∑ j ∈ Finset.Iio i, 1 / ‖x i - x j‖) - (nuclei.map fun n => n.1 / ‖x i - n.2‖).sum)

/-- The Coulomb repulsion of the nuclei, with each pair counted once. -/
noncomputable def nuclearRepulsion : List (ℝ × Space) → ℝ
  | [] => 0
  | n :: rest => (rest.map fun m => n.1 * m.1 / ‖n.2 - m.2‖).sum + nuclearRepulsion rest

/-- `N` electrons, `up` of them with spin up, among fixed nuclei. -/
noncomputable def molecule (N up : ℕ) (nuclei : List (ℝ × Space)) : Particles N where
  mass _ := 1
  potential x := coulomb nuclei x + nuclearRepulsion nuclei
  Allowed := Pauli up

/-- The same particles, with a further condition on their wave function. -/
def Particles.restrict {N : ℕ} (S : Particles N) (P : ((Fin N → Space) → ℝ) → Prop) : Particles N :=
  { S with Allowed := fun ψ => S.Allowed ψ ∧ P ψ }

/-- The same particles, with `V` added to their potential energy. -/
def Particles.perturb {N : ℕ} (S : Particles N) (V : (Fin N → Space) → ℝ) : Particles N :=
  { S with potential := fun x => S.potential x + V x }

/-- The energy levels, by the min-max principle. They are counted from 0, with multiplicity. -/
noncomputable def Particles.level {N : ℕ} (S : Particles N) (k : ℕ) : ℝ :=
  sInf {E | ∃ ψ : Fin (k + 1) → (Fin N → Space) → ℝ, ∀ c : Fin (k + 1) → ℝ, ∑ a, c a ^ 2 = 1 →
    S.IsState (∑ a, c a • ψ a) ∧ S.energy (∑ a, c a • ψ a) ≤ E}

noncomputable def mean {N : ℕ} (f ψ : (Fin N → Space) → ℝ) : ℝ :=
  ∫ x, f x * ψ x ^ 2

/-- The value of `A` in the ground state, or its least value if there are several: the lower limit of
`A ψ` as the energy of `ψ` tends to the lowest. -/
noncomputable def Particles.groundValue {N : ℕ} (S : Particles N) (A : ((Fin N → Space) → ℝ) → ℝ) : ℝ :=
  sSup {a | ∃ ε > 0, ∀ ψ, S.IsState ψ → S.energy ψ ≤ S.groundEnergy + ε → a ≤ A ψ}

/-- The mean of pᵢ · pⱼ, summed over the pairs of electrons. -/
noncomputable def momentumCorrelation {N : ℕ} (ψ : (Fin N → Space) → ℝ) : ℝ :=
  ∫ x, ∑ i, ∑ j ∈ Finset.Iio i, ∑ k,
    fderiv ℝ ψ x (Pi.single i (EuclideanSpace.single k 1)) *
      fderiv ℝ ψ x (Pi.single j (EuclideanSpace.single k 1))

noncomputable def nuclei : List (ℝ × Space) :=
  [(4, !₂[0, 0, -4]), (4, !₂[0, 0, 4])]

noncomputable def quantity : ℝ :=
  (molecule 6 3 nuclei).groundValue momentumCorrelation

def Claim (bound : ℝ) : Prop :=
  bound ≤ quantity
```

No numerical facts are assumed, so `Facts` below is just `True`.

## Proof

Comments that start with `-->` or `/->` are Lean's own output: what is new in the first goal and its hypotheses before the next tactic, apart from very long entries. In them, … is a subterm that hasn't changed since that goal or hypothesis was last shown.

```lean
set_option maxHeartbeats 2000000
noncomputable section
open Filter Topology
abbrev X := Fin 6 → Space
abbrev ee (k : Fin 3) : Space := EuclideanSpace.single k 1
abbrev MM := molecule 6 3 nuclei
structure Te (f : X → ℝ) : Prop where
  d : ContDiff ℝ 1 f
  s : HasCompactSupport f
variable {f : X → ℝ}
lemma Te.int (h : Te f) {g : X → ℝ} (c : Continuous g)
    (z : ∀ x, f x = 0 → fderiv ℝ f x = 0 → g x = 0) : Integrable g :=
  c.integrable_of_hasCompactSupport (HasCompactSupport.intro h.s fun x hx =>
    z x (image_eq_zero_of_notMem_tsupport hx) (fderiv_of_notMem_tsupport ℝ hx))
lemma Te.sq (h : Te f) : Integrable fun x => f x^2 :=
  h.int (h.d.continuous.pow 2) (by intro x a b; /-> x : X;  a : f x = 0;  b : fderiv ℝ f x = 0  ⊢ f x ^ 2 = 0 -/ simp [a])
def Nu (g : X → ℝ) := Integrable g ∧ ∫ x, g x = 0
lemma nsum {n} {g : Fin n → X → ℝ} (h : ∀ i, Nu (g i)) : Nu fun x => ∑ i, g i x :=
  ⟨integrable_finset_sum _ fun i _ => (h i).1, by
    rw [integral_finset_sum _ fun i _ => (h i).1]; exact Finset.sum_eq_zero fun i _ => (h i).2⟩
lemma Te.nu (h : Te f) (v : X) : Nu fun x => fderiv ℝ f x v := by
  have c := h.d.continuous_fderiv one_ne_zero
  --> c : Continuous (fderiv ℝ f)
  have i : Integrable fun x => fderiv ℝ f x v := h.int (by fun_prop) (by intro x a b; /-> x : X;  a : f x = 0;  b : fderiv ℝ f x = 0  ⊢ (fderiv ℝ f x) v = 0 -/ simp [b])
  refine ⟨i, ?_⟩
  --> ⊢ ∫ (x : X), (fun x => (fderiv ℝ f x) v) x = 0
  have := integral_mul_fderiv_eq_neg_fderiv_mul_of_integrable (μ := volume) (f := fun _ : X => (1:ℝ)) (g := f) (v := v)
    (by simp) (by simpa using i) (by simpa using h.int h.d.continuous (fun _ a _ => a))
    (by intros; fun_prop) (fun x _ => h.d.differentiable one_ne_zero x)
  --> this : ∫ (x : X), 1 * (fderiv ℝ f x) v = -∫ (x : X), (fderiv ℝ (fun x => 1) x) v * f x
  simpa using this
def rr (e : ℝ) (y : Space) := √(‖y‖^2+e)
lemma rp {e} (h : 0<e) (y) : 0<rr e y := by unfold rr; positivity
lemma rs {e} (h : 0<e) (y) : rr e y^2=‖y‖^2+e := Real.sq_sqrt (by positivity)
lemma rl {e} (h : 0<e) (y) : ‖y‖≤rr e y := Real.le_sqrt_of_sq_le (by linarith)
lemma dv (h : Te f) {e : ℝ} (he : 0<e) (L : X →L[ℝ] Space) (c : Space) (v : Fin 3 → X)
    (hv : ∀ k, L (v k)=ee k) (u w : ℝ → ℝ) (hu : ∀ r, HasDerivAt u (w r) r) (hw : Continuous w)
    (sg : ∀ r, 0<r → 0≤u r ∧ w r≤0) : ∃ g, Nu g ∧ ∀ x,
    (2*u (rr e (L x-c))/rr e (L x-c)+w (rr e (L x-c)))*f x^2 ≤
      g x+2*u (rr e (L x-c))*(|f x| * √(∑ k, fderiv ℝ f x (v k)^2)) := by
  have ud : ContDiff ℝ 1 u := contDiff_one_iff_deriv.2 ⟨fun r => (hu r).differentiableAt, by
    --> ⊢ Continuous (deriv u)
    rwa [show deriv u=w from funext fun r => (hu r).deriv]⟩
  have yd : ContDiff ℝ 1 fun x => L x-c := by fun_prop
  have rd : ContDiff ℝ 1 fun x => rr e (L x-c) := ((yd.norm_sq ℝ).add contDiff_const).sqrt (fun x => by positivity)
  let G (k : Fin 3) (x : X) := u (rr e (L x-c))/rr e (L x-c)*(L x-c) k*f x*f x
  have t (k) : Te (G k) := ⟨((((ud.comp rd).div rd fun x => (rp he _).ne').mul
    (contDiff_euclidean.1 yd k)).mul h.d).mul h.d, h.s.mul_left⟩
  refine ⟨_, nsum fun k => (t k).nu (v k), fun x => ?_⟩
  --> x : X  ⊢ … ≤ ∑ i, (fderiv ℝ (G i) x) (v i) + …
  have p := rp he (L x-c)
  --> p : 0 < rr e (L x - c)
  have l := rl he (L x-c)
  --> l : ‖L x - c‖ ≤ rr e (L x - c)
  have a := (L.hasFDerivAt (x := x)).sub_const c
  --> a : HasFDerivAt (fun x => L x - c) L x
  have b : HasFDerivAt (fun x => rr e (L x-c)) ((1/(2*rr e (L x-c))) • _) x := (a.norm_sq.add_const e).sqrt (by positivity)
  --> b : HasFDerivAt (fun x => rr e (L x - c)) ((1 / (2 * rr e (L x - c))) • 2 • (innerSL ℝ) (L x - c) ∘SL L) x
  have d := (h.d.differentiable one_ne_zero x).hasFDerivAt
  --> d : HasFDerivAt f (fderiv ℝ f x) x
  have E (k) : fderiv ℝ (G k) x (v k) = (fun (y : Space) r =>
      (u r/r+(w r-u r/r)*(y k/r)^2)*f x^2+2*u r*(f x*(y k/r*fderiv ℝ f x (v k)))) (L x-c) (rr e (L x-c)) := by
    have q := ((hu (rr e (L x-c))).div (hasDerivAt_id _) p.ne').comp_hasFDerivAt x b
    --> q : HasFDerivAt ((u / id) ∘ fun x => rr e (L x - c)) (((w (rr e (L x - c)) * id (rr e (L x - c)) - u (rr e (L x - c)) * 1) / id (rr e (L x - c)) ^ 2) • (1 / (2 * rr e (L x - c))) • 2 • (innerSL ℝ) (L x - c) ∘SL L) x
    have z : HasFDerivAt (G k) _ x := ((q.mul ((EuclideanSpace.proj (𝕜 := ℝ) k).hasFDerivAt.comp x a)).mul d).mul d
    rw [z.fderiv]
    simp [hv, EuclideanSpace.inner_single_right]
    field_simp
    ring
  simp only [E]
  --> ⊢ … ≤ ∑ x_1, ((u (rr e (L x - c)) / rr e (L x - c) + (w (rr e (L x - c)) - u (rr e (L x - c)) / rr e (L x - c)) * ((L x - c).ofLp x_1 / rr e (L x - c)) ^ 2) * f x ^ 2 + 2 * u (rr e (L x - c)) * (f x * ((L x - c).ofLp x_1 / rr e (L x - c) * (fderiv ℝ f x) (v x_1)))) + …
  clear E b
  generalize L x-c=y at *
  --> y : Space;  p : 0 < rr e y;  l : ‖y‖ ≤ rr e y
  --> ⊢ (2 * u (rr e y) / rr e y + w (rr e y)) * f x ^ 2 ≤ ∑ x_1, ((u (rr e y) / rr e y + (w (rr e y) - u (rr e y) / rr e y) * (y.ofLp x_1 / rr e y) ^ 2) * f x ^ 2 + 2 * u (rr e y) * (f x * (y.ofLp x_1 / rr e y * (fderiv ℝ f x) (v x_1)))) + 2 * u (rr e y) * …
  generalize rr e y=r at *
  --> r : ℝ;  p : 0 < r;  l : ‖y‖ ≤ r
  --> ⊢ (2 * u r / r + w r) * f x ^ 2 ≤ ∑ x_1, ((u r / r + (w r - u r / r) * (y.ofLp x_1 / r) ^ 2) * f x ^ 2 + 2 * u r * (f x * (y.ofLp x_1 / r * (fderiv ℝ f x) (v x_1)))) + 2 * u r * …
  have n : ∑ k, (y k/r)^2 ≤ 1 := by
    simp only [div_pow, ← Finset.sum_div, ← EuclideanSpace.real_norm_sq_eq]
    --> ⊢ ‖y‖ ^ 2 / r ^ 2 ≤ 1
    rw [div_le_one (by positivity)]; /-> ⊢ ‖y‖ ^ 2 ≤ r ^ 2 -/ gcongr
  have cs : |∑ k, y k/r*fderiv ℝ f x (v k)| ≤ √(∑ k, fderiv ℝ f x (v k)^2) :=
    Real.abs_le_sqrt ((Finset.sum_mul_sq_le_sq_mul_sq _ _ _).trans (mul_le_of_le_one_left (by positivity) n))
  have c2 := mul_le_mul_of_nonneg_left cs (abs_nonneg (f x))
  --> c2 : |f x| * |∑ k, y.ofLp k / r * (fderiv ℝ f x) (v k)| ≤ |f x| * √(∑ k, (fderiv ℝ f x) (v k) ^ 2)
  rw [← abs_mul] at c2
  --> c2 : |f x * ∑ k, y.ofLp k / r * (fderiv ℝ f x) (v k)| ≤ |f x| * √(∑ k, (fderiv ℝ f x) (v k) ^ 2)
  obtain ⟨s1,s2⟩ := sg r p
  --> s1 : 0 ≤ u r;  s2 : w r ≤ 0
  have c3 := mul_le_mul_of_nonneg_left (abs_le.1 c2).1 s1
  --> c3 : u r * -(|f x| * √(∑ k, (fderiv ℝ f x) (v k) ^ 2)) ≤ u r * (f x * ∑ k, y.ofLp k / r * (fderiv ℝ f x) (v k))
  have c4 := mul_le_mul_of_nonneg_left n (mul_nonneg (sub_nonneg.2 (s2.trans (div_nonneg s1 p.le))) (sq_nonneg (f x)))
  --> c4 : (u r / r - w r) * f x ^ 2 * ∑ k, (y.ofLp k / r) ^ 2 ≤ (u r / r - w r) * f x ^ 2 * 1
  simp only [Fin.sum_univ_three] at c3 c4 ⊢
  --> c3 : u r * -(|f x| * √((fderiv ℝ f x) (v 0) ^ 2 + (fderiv ℝ f x) (v 1) ^ 2 + (fderiv ℝ f x) (v 2) ^ 2)) ≤ u r * (f x * (y.ofLp 0 / r * (fderiv ℝ f x) (v 0) + y.ofLp 1 / r * (fderiv ℝ f x) (v 1) + y.ofLp 2 / r * (fderiv ℝ f x) (v 2)))
  --> c4 : (u r / r - w r) * f x ^ 2 * ((y.ofLp 0 / r) ^ 2 + (y.ofLp 1 / r) ^ 2 + (y.ofLp 2 / r) ^ 2) ≤ (u r / r - w r) * f x ^ 2 * 1
  --> ⊢ (long)
  linear_combination 2*c3+c4
def hh (n : ℕ) (y : Space) := ‖y‖/(‖y‖^2+1/(n+1))
lemma ep (n : ℕ) : (0:ℝ)<1/(n+1) := by positivity
lemma hl (n y) : hh n y ≤ 1/rr (1/(n+1)) y := by
  have p := rp (ep n) y
  --> p : 0 < rr (1 / (↑n + 1)) y
  rw [hh, ← rs (ep n), div_le_div_iff₀ (by positivity) p]
  --> ⊢ ‖y‖ * rr (1 / (↑n + 1)) y ≤ 1 * rr (1 / (↑n + 1)) y ^ 2
  nlinarith [rl (ep n) y]
lemma ht (y) : Tendsto (hh · y) atTop (𝓝 (1/‖y‖)) := by
  by_cases h : ‖y‖=0
  · simp [hh,h]
  rw [show 1/‖y‖=‖y‖/(‖y‖^2+0) by rw [add_zero]; field_simp]
  exact tendsto_const_nhds.div (tendsto_const_nhds.add tendsto_one_div_add_atTop_nhds_zero_nat) (by positivity)
lemma hm (y) (a : ℝ) : Monotone (hh · y*a^2) := by
  intro n m h; dsimp only [hh]; /-> n m : ℕ;  h : n ≤ m  ⊢ ‖y‖ / (‖y‖ ^ 2 + 1 / (↑n + 1)) * a ^ 2 ≤ ‖y‖ / (‖y‖ ^ 2 + 1 / (↑m + 1)) * a ^ 2 -/ gcongr
lemma Te.hi (h : Te f) (n) {y : X → Space} (c : Continuous y) : Integrable fun x => hh n (y x)*f x^2 :=
  h.int ((c.norm.div (by fun_prop) (fun x => by positivity)).mul (h.d.continuous.pow 2)) (by intro x a b; /-> x : X;  a : f x = 0;  b : fderiv ℝ f x = 0  ⊢ hh n (y x) * f x ^ 2 = 0 -/ simp [a])
lemma Te.ci (h : Te f) (L : X →L[ℝ] Space) (c : Space) (v : Fin 3 → X)
    (hv : ∀ k, L (v k)=ee k) : Integrable fun x => 1/‖L x-c‖*f x^2 := by
  have c0 := h.d.continuous
  --> c0 : Continuous f
  have c1 := h.d.continuous_fderiv one_ne_zero
  --> c1 : Continuous (fderiv ℝ f)
  let B := fun x => f x^2+∑ k, fderiv ℝ f x (v k)^2
  have i : Integrable B := h.int (by fun_prop) (by intro x a b; /-> x : X;  a : f x = 0;  b : fderiv ℝ f x = 0  ⊢ B x = 0 -/ simp [B,a,b])
  have j (n) := h.hi n (y := fun x => L x-c) (by fun_prop)
  --> j : ∀ (n : ℕ), Integrable (fun x => hh n (L x - c) * f x ^ 2) volume
  have b (n) : ∫ x, hh n (L x-c)*f x^2 ≤ ∫ x, B x := by
    obtain ⟨g,a,b⟩ := dv h (ep n) L c v hv (fun _ => 1) (fun _ => 0) (fun r => hasDerivAt_const _ _) continuous_const (by simp)
    --> g : X → ℝ;  a : Nu g
    --> b : ∀ (x : X), (2 * 1 / rr (1 / (↑n + 1)) (L x - c) + 0) * f x ^ 2 ≤ g x + 2 * 1 * (|f x| * √(∑ k, (fderiv ℝ f x) (v k) ^ 2))
    refine (integral_mono (j n) ((a.1.div_const 2).add i) fun x => ?_).trans ?_
    --> x : X  ⊢ hh n (L x - c) * f x ^ 2 ≤ ((fun x => g x / 2) + B) x
    · have s := sq_nonneg (|f x|-√(∑ k, fderiv ℝ f x (v k)^2))
      --> s : 0 ≤ (|f x| - √(∑ k, (fderiv ℝ f x) (v k) ^ 2)) ^ 2
      rw [sub_sq, sq_abs, Real.sq_sqrt (by positivity)] at s
      --> s : 0 ≤ f x ^ 2 - 2 * |f x| * √(∑ k, (fderiv ℝ f x) (v k) ^ 2) + ∑ k, (fderiv ℝ f x) (v k) ^ 2
      have p : 0≤B x := by positivity
      simp only [Pi.add_apply,B] at p ⊢
      --> p : 0 ≤ f x ^ 2 + ∑ k, (fderiv ℝ f x) (v k) ^ 2
      --> ⊢ hh n (L x - c) * f x ^ 2 ≤ g x / 2 + (f x ^ 2 + ∑ k, (fderiv ℝ f x) (v k) ^ 2)
      linear_combination b x/2+s/2+p/2+mul_le_mul_of_nonneg_right (hl n (L x-c)) (sq_nonneg (f x))
    --> ⊢ ∫ (x : X), ((fun x => g x / 2) + B) x ≤ ∫ (x : X), B x
    · rw [integral_add' (a.1.div_const 2) i, integral_div,a.2]; /-> ⊢ 0 / 2 + ∫ (a : X), B a ≤ ∫ (x : X), B x -/ simp
  refine ⟨Measurable.aestronglyMeasurable (by fun_prop), ?_⟩
  --> ⊢ HasFiniteIntegral (fun x => 1 / ‖L x - c‖ * f x ^ 2) volume
  rw [hasFiniteIntegral_iff_ofReal (ae_of_all _ fun x => by positivity)]
  --> ⊢ ∫⁻ (a : X), ENNReal.ofReal (1 / ‖L a - c‖ * f a ^ 2) < ⊤
  refine lt_of_le_of_lt (le_of_tendsto' (lintegral_tendsto_of_tendsto_of_monotone
    (fun n => (j n).aemeasurable.ennreal_ofReal) (ae_of_all _ fun x => ENNReal.ofReal_mono.comp (hm _ _))
    (ae_of_all _ fun x => ENNReal.tendsto_ofReal ((ht _).mul_const _))) fun n => ?_) (ENNReal.ofReal_lt_top (r := ∫ x, B x))
  --> n : ℕ  ⊢ ∫⁻ (x : X), ENNReal.ofReal (hh n (L x - c) * f x ^ 2) ≤ ENNReal.ofReal (∫ (x : X), B x)
  rw [← ofReal_integral_eq_lintegral_ofReal (j n) (ae_of_all _ fun x => by unfold hh; /-> x : X  ⊢ 0 x ≤ (fun x => ‖L x - c‖ / (‖L x - c‖ ^ 2 + 1 / (↑n + 1)) * f x ^ 2) x -/ positivity)]
  --> ⊢ ENNReal.ofReal (∫ (x : X), hh n (L x - c) * f x ^ 2) ≤ ENNReal.ofReal (∫ (x : X), B x)
  exact ENNReal.ofReal_mono (b n)
lemma Te.ni (h : Te f) (i c) : Integrable fun x : X => 1/‖x i-c‖*f x^2 :=
  h.ci (.proj i) c (fun k => Pi.single i (ee k)) (by simp)
def uu (r : ℝ) := max (1-r^2/16) 0^2
def ww (r : ℝ) := -(max (1-r^2/16) 0*r/4)
lemma md (t : ℝ) : HasDerivAt (fun t : ℝ => max t 0^2) (2*max t 0) t := …  -- left out, as it's proved elsewhere
lemma ud (r) : HasDerivAt uu (ww r) r :=
  ((md _).comp r (((hasDerivAt_pow 2 r).div_const 16).const_sub 1)).congr_deriv (by simp [ww]; /-> ⊢ 2 * max (1 - r ^ 2 / 16) 0 * (2 * r / 16) = max (1 - r ^ 2 / 16) 0 * r / 4 -/ ring)
lemma uz {r} (h : 4≤r) : uu r=0 ∧ ww r=0 := by
  have : 1-r^2/16≤0 := by nlinarith
  simp [uu,ww,max_eq_right this]
lemma two (a b K : ℝ) (ha : 0<a) (hb : 0<b) (h : 8≤a+b) (k : 9≤K) :
    4/a+4/b-2*(2*uu a/a+ww a)-2*(2*uu b/b+ww b)+K*(uu a+uu b)^2≤K+0.63 := by
  wlog o : a≤b generalizing a b
  --> this : ∀ (a b : ℝ), 0 < a → 0 < b → 8 ≤ a + b → a ≤ b → 4 / a + 4 / b - 2 * (2 * uu a / a + ww a) - 2 * (2 * uu b / b + ww b) + K * (uu a + uu b) ^ 2 ≤ K + 0.63
  --> o : ¬a ≤ b
  · linear_combination this b a hb ha (by linarith) (by linarith)
  --> o : a ≤ b
  have b4 : 4≤b := by linarith
  rw [(uz b4).1,(uz b4).2]
  --> ⊢ 4 / a + 4 / b - 2 * (2 * uu a / a + ww a) - 2 * (2 * 0 / b + 0) + K * (uu a + 0) ^ 2 ≤ K + 0.63
  rcases le_total 4 a with l|l
  --> l : 4 ≤ a
  · rw [(uz l).1,(uz l).2]
    --> ⊢ 4 / a + 4 / b - 2 * (2 * 0 / a + 0) - 2 * (2 * 0 / b + 0) + K * (0 + 0) ^ 2 ≤ K + 0.63
    linear_combination (div_le_one ha).2 l+(div_le_one hb).2 b4+k
  --> l : a ≤ 4
  have p : 0≤1-a^2/16 := by nlinarith
  have q : 4/b≤1/2+a/16+a^2/64 := by
    rw [div_le_iff₀ hb]
    --> ⊢ 4 ≤ (1 / 2 + a / 16 + a ^ 2 / 64) * b
    have := mul_le_mul_of_nonneg_left h (show 0≤1/2+a/16+a^2/64 by positivity)
    --> this : (1 / 2 + a / 16 + a ^ 2 / 64) * 8 ≤ (1 / 2 + a / 16 + a ^ 2 / 64) * (a + b)
    nlinarith [mul_le_mul_of_nonneg_left l (sq_nonneg a)]
  have e : 2*uu a/a=2/a-a/4+a^3/128 := by rw [uu,max_eq_left p]; field_simp; /-> ⊢ 2 * (16 - a ^ 2) ^ 2 * 4 * 128 = 16 ^ 2 * ((2 * 4 - a ^ 2) * 128 + a ^ 4 * 4) -/ ring
  rw [e,uu,ww,max_eq_left p]
  --> ⊢ 4 / a + 4 / b - 2 * (2 / a - a / 4 + a ^ 3 / 128 + -((1 - a ^ 2 / 16) * a / 4)) - 2 * (2 * 0 / b + 0) + K * ((1 - a ^ 2 / 16) ^ 2 + 0) ^ 2 ≤ K + 0.63
  have s := mul_le_mul_of_nonneg_left (pow_le_one₀ (n := 4) p (by nlinarith)) (sub_nonneg.2 k)
  --> s : (K - 9) * (1 - a ^ 2 / 16) ^ 4 ≤ (K - 9) * 1
  have z : 17/16*a+a^2/64-3/64*a^3+9*(1-a^2/16)^4≤9.13 := by
    have a3 := pow_pos ha 3
    --> a3 : 0 < a ^ 3
    rcases le_total a 1 with m|m
    --> m : a ≤ 1
    · have := mul_nonneg (pow_pos ha 6).le p
      --> this : 0 ≤ a ^ 6 * (1 - a ^ 2 / 16)
      nlinarith [pow_pos ha 6, sq_nonneg (a-0.24),mul_nonneg (sq_nonneg (a-0.24)) (show 0≤1.5-a^2-0.26*a by nlinarith)]
    --> m : 1 ≤ a
    · have := pow_le_pow_of_le_one p (by nlinarith) (show 3≤4 by norm_num)
      --> this : (1 - a ^ 2 / 16) ^ 4 ≤ (1 - a ^ 2 / 16) ^ 3
      rcases le_total a 2 with n|n
      --> n : a ≤ 2
      · nlinarith [pow_pos ha 6,mul_nonneg (sq_nonneg a) (show 0≤4-a^2 by nlinarith)]
      --> n : 2 ≤ a
      · have := pow_le_pow_left₀ p (show _≤(3/4:ℝ) by nlinarith) 4
        --> this : (1 - a ^ 2 / 16) ^ 4 ≤ (3 / 4) ^ 4
        linarith
  linear_combination z+s+q
def na : Space := !₂[0,0,-4]
def nb : Space := !₂[0,0,4]
lemma nab : ‖na-nb‖=8 := by
  rw [EuclideanSpace.norm_eq,Real.sqrt_eq_iff_mul_self_eq_of_pos (by norm_num)]
  --> ⊢ 8 * 8 = ∑ i, ‖(na - nb).ofLp i‖ ^ 2
  simp [na,nb,Fin.sum_univ_three]; /-> ⊢ 8 * 8 = (-4 - 4) ^ 2 -/ norm_num
def At (f : X → ℝ) (i : Fin 6) (x : X) := 4*(1/‖x i-na‖*f x^2+1/‖x i-nb‖*f x^2)
lemma Te.ai (h : Te f) (i) : Integrable (At f i) := ((h.ni i na).add (h.ni i nb)).const_mul 4
def BB (f : X → ℝ) (K : ℝ) (v : Fin 3 → X) (x : X) := (K+0.63)*f x^2+4/K*∑ k, fderiv ℝ f x (v k)^2
lemma Te.bi (h : Te f) (K v) : Integrable (BB f K v) := by
  have c0 := h.d.continuous
  --> c0 : Continuous f
  have c1 := h.d.continuous_fderiv one_ne_zero
  --> c1 : Continuous (fderiv ℝ f)
  exact h.int (by unfold BB; fun_prop) (by intro x a b; /-> x : X;  a : f x = 0;  b : fderiv ℝ f x = 0  ⊢ BB f K v x = 0 -/ simp [BB,a,b])
lemma att (h : Te f) (i K) (k : 9≤K) (v : Fin 3 → X) (hv : ∀ k, v k i=ee k) :
    ∫ x, At f i x ≤ ∫ x, BB f K v x := by
  have j (n) : Integrable fun x : X => 4*(hh n (x i-na)*f x^2+hh n (x i-nb)*f x^2) :=
    ((h.hi n (by fun_prop)).add (h.hi n (by fun_prop))).const_mul 4
  refine le_of_tendsto' (integral_tendsto_of_tendsto_of_monotone j (h.ai i)
    (ae_of_all _ fun x => ((hm _ _).add (hm _ _)).const_mul (by norm_num))
    (ae_of_all _ fun x => (((ht _).mul_const _).add ((ht _).mul_const _)).const_mul 4)) fun n => ?_
  --> n : ℕ
  --> ⊢ ∫ (x : X), 4 * (hh n (x i - na) * f x ^ 2 + hh n (x i - nb) * f x ^ 2) ≤ ∫ (x : X), BB f K v x
  have D (c) := dv h (ep n) (.proj i) c v hv uu ww ud (by unfold ww; /-> c : Space  ⊢ Continuous fun r => -(max (1 - r ^ 2 / 16) 0 * r / 4) -/ fun_prop)
    (fun r p => ⟨sq_nonneg _,neg_nonpos.2 (by positivity)⟩)
  --> D : ∀ (c : Space), ∃ g, Nu g ∧ ∀ (x : X), (2 * uu (rr (1 / (↑n + 1)) ((ContinuousLinearMap.proj i) x - c)) / rr (1 / (↑n + 1)) ((ContinuousLinearMap.proj i) x - c) + ww (rr (1 / (↑n + 1)) ((ContinuousLinearMap.proj i) x - c))) * f x ^ 2 ≤ g x + 2 * uu (rr (1 / (↑n + 1)) ((ContinuousLinearMap.proj i) x - c)) * (|f x| * √(∑ k, (fderiv ℝ f x) (v k) ^ 2))
  obtain ⟨g,a,b⟩ := D na
  --> g : X → ℝ;  a : Nu g
  --> b : ∀ (x : X), (2 * uu (rr (1 / (↑n + 1)) ((ContinuousLinearMap.proj i) x - na)) / rr (1 / (↑n + 1)) ((ContinuousLinearMap.proj i) x - na) + ww (rr (1 / (↑n + 1)) ((ContinuousLinearMap.proj i) x - na))) * f x ^ 2 ≤ g x + 2 * uu (rr (1 / (↑n + 1)) ((ContinuousLinearMap.proj i) x - na)) * (|f x| * √(∑ k, (fderiv ℝ f x) (v k) ^ 2))
  obtain ⟨G,c,d⟩ := D nb
  --> G : X → ℝ;  c : Nu G
  --> d : ∀ (x : X), (2 * uu (rr (1 / (↑n + 1)) ((ContinuousLinearMap.proj i) x - nb)) / rr (1 / (↑n + 1)) ((ContinuousLinearMap.proj i) x - nb) + ww (rr (1 / (↑n + 1)) ((ContinuousLinearMap.proj i) x - nb))) * f x ^ 2 ≤ G x + 2 * uu (rr (1 / (↑n + 1)) ((ContinuousLinearMap.proj i) x - nb)) * (|f x| * √(∑ k, (fderiv ℝ f x) (v k) ^ 2))
  have I := (a.1.add c.1).const_mul 2
  --> I : Integrable (fun x => 2 * (g + G) x) volume
  refine (integral_mono (j n) (I.add (h.bi K v)) fun x => ?_).trans ?_
  --> x : X
  --> ⊢ 4 * (hh n (x i - na) * f x ^ 2 + hh n (x i - nb) * f x ^ 2) ≤ ((fun x => 2 * (g + G) x) + BB f K v) x
  · have b := b x
    --> b : (2 * uu (rr (1 / (↑n + 1)) ((ContinuousLinearMap.proj i) x - na)) / rr (1 / (↑n + 1)) ((ContinuousLinearMap.proj i) x - na) + ww (rr (1 / (↑n + 1)) ((ContinuousLinearMap.proj i) x - na))) * f x ^ 2 ≤ g x + 2 * uu (rr (1 / (↑n + 1)) ((ContinuousLinearMap.proj i) x - na)) * (|f x| * √(∑ k, (fderiv ℝ f x) (v k) ^ 2))
    have d := d x
    --> d : (2 * uu (rr (1 / (↑n + 1)) ((ContinuousLinearMap.proj i) x - nb)) / rr (1 / (↑n + 1)) ((ContinuousLinearMap.proj i) x - nb) + ww (rr (1 / (↑n + 1)) ((ContinuousLinearMap.proj i) x - nb))) * f x ^ 2 ≤ G x + 2 * uu (rr (1 / (↑n + 1)) ((ContinuousLinearMap.proj i) x - nb)) * (|f x| * √(∑ k, (fderiv ℝ f x) (v k) ^ 2))
    simp only [ContinuousLinearMap.proj_apply,Pi.add_apply,BB] at b d ⊢
    --> b : (2 * uu (rr (1 / (↑n + 1)) (x i - na)) / rr (1 / (↑n + 1)) (x i - na) + ww (rr (1 / (↑n + 1)) (x i - na))) * f x ^ 2 ≤ g x + 2 * uu (rr (1 / (↑n + 1)) (x i - na)) * …
    --> d : (2 * uu (rr (1 / (↑n + 1)) (x i - nb)) / rr (1 / (↑n + 1)) (x i - nb) + ww (rr (1 / (↑n + 1)) (x i - nb))) * f x ^ 2 ≤ G x + 2 * uu (rr (1 / (↑n + 1)) (x i - nb)) * …
    --> ⊢ … ≤ 2 * (g x + G x) + ((K + 0.63) * f x ^ 2 + 4 / K * ∑ k, (fderiv ℝ f x) (v k) ^ 2)
    have tr := dist_triangle_left na nb (x i)
    --> tr : dist na nb ≤ dist (x i) na + dist (x i) nb
    simp only [dist_eq_norm,nab] at tr
    --> tr : 8 ≤ ‖x i - na‖ + ‖x i - nb‖
    have t := two _ _ K (rp (ep n) (x i-na)) (rp (ep n) (x i-nb)) (tr.trans (add_le_add (rl (ep n) _) (rl (ep n) _))) k
    --> t : 4 / rr (1 / (↑n + 1)) (x i - na) + 4 / rr (1 / (↑n + 1)) (x i - nb) - 2 * (2 * uu (rr (1 / (↑n + 1)) (x i - na)) / rr (1 / (↑n + 1)) (x i - na) + ww (rr (1 / (↑n + 1)) (x i - na))) - 2 * (2 * uu (rr (1 / (↑n + 1)) (x i - nb)) / rr (1 / (↑n + 1)) (x i - nb) + ww (rr (1 / (↑n + 1)) (x i - nb))) + K * (uu (rr (1 / (↑n + 1)) (x i - na)) + uu (rr (1 / (↑n + 1)) (x i - nb))) ^ 2 ≤ K + 0.63
    have l := add_le_add (hl n (x i-na)) (hl n (x i-nb))
    --> l : hh n (x i - na) + hh n (x i - nb) ≤ 1 / rr (1 / (↑n + 1)) (x i - na) + 1 / rr (1 / (↑n + 1)) (x i - nb)
    generalize rr _ (x i-na)=A at *
    --> A : ℝ
    --> b : (2 * uu A / A + ww A) * f x ^ 2 ≤ g x + 2 * uu A * (|f x| * √(∑ k, (fderiv ℝ f x) (v k) ^ 2))
    --> t : 4 / A + 4 / rr (1 / (↑n + 1)) (x i - nb) - 2 * (2 * uu A / A + ww A) - … + K * (uu A + uu (rr (1 / (↑n + 1)) (x i - nb))) ^ 2 ≤ K + 0.63
    --> l : hh n (x i - na) + hh n (x i - nb) ≤ 1 / A + 1 / rr (1 / (↑n + 1)) (x i - nb)
    generalize rr _ (x i-nb)=B at *
    --> B : ℝ
    --> d : (2 * uu B / B + ww B) * f x ^ 2 ≤ G x + 2 * uu B * (|f x| * √(∑ k, (fderiv ℝ f x) (v k) ^ 2))
    --> t : 4 / A + 4 / B - 2 * (2 * uu A / A + ww A) - 2 * (2 * uu B / B + ww B) + K * (uu A + uu B) ^ 2 ≤ K + 0.63
    --> l : hh n (x i - na) + hh n (x i - nb) ≤ 1 / A + 1 / B
    have am (U F S : ℝ) : 4*U*F*S≤K*U^2*F^2+4/K*S^2 := by
      have p : 0<K := by linarith
      field_simp; /-> ⊢ 4 * U * F * S * K ≤ U ^ 2 * F ^ 2 * K ^ 2 + 4 * S ^ 2 -/ nlinarith only [sq_nonneg (K*U*F-2*S)]
    have s := am (uu A+uu B) |f x| √(∑ k, fderiv ℝ f x (v k)^2)
    --> s : 4 * (uu A + uu B) * |f x| * √(∑ k, (fderiv ℝ f x) (v k) ^ 2) ≤ K * (uu A + uu B) ^ 2 * |f x| ^ 2 + 4 / K * √(∑ k, (fderiv ℝ f x) (v k) ^ 2) ^ 2
    rw [sq_abs,Real.sq_sqrt (by positivity)] at s
    --> s : … ≤ K * (uu A + uu B) ^ 2 * f x ^ 2 + 4 / K * ∑ k, (fderiv ℝ f x) (v k) ^ 2
    linear_combination 2*b+2*d+s+f x^2*t+4*f x^2*l
  --> ⊢ ∫ (x : X), ((fun x => 2 * (g + G) x) + BB f K v) x ≤ ∫ (x : X), BB f K v x
  · rw [integral_add' I (h.bi K v),integral_const_mul,integral_add' a.1 c.1,a.2,c.2]; /-> ⊢ 2 * (0 + 0) + ∫ (a : X), BB f K v a ≤ ∫ (x : X), BB f K v x -/ simp
def Rep1 (f : X → ℝ) (x : X) := ∑ i, ∑ j ∈ Finset.Iio i, 1/‖x i-x j‖*f x^2
lemma ce (x : X) : coulomb nuclei x*f x^2=Rep1 f x-∑ i, At f i x := by
  rw [coulomb,Rep1,← Finset.sum_sub_distrib,Finset.sum_mul]
  --> ⊢ ∑ i, (∑ j < i, 1 / ‖x i - x j‖ - (List.map (fun n => n.1 / ‖x i - n.2‖) nuclei).sum) * f x ^ 2 = ∑ x_1, (∑ j < x_1, 1 / ‖x x_1 - x j‖ * f x ^ 2 - At f x_1 x)
  refine Finset.sum_congr rfl fun i _ => ?_
  --> i : Fin 6;  x✝ : i ∈ Finset.univ  ⊢ … = ∑ j < i, 1 / ‖x i - x j‖ * f x ^ 2 - At f i x
  rw [← Finset.sum_mul]; simp [nuclei,At,na,nb]; /-> ⊢ (∑ x_1 < i, ‖x i - x x_1‖⁻¹ - (4 / ‖x i - !₂[0, 0, -4]‖ + 4 / ‖x i - !₂[0, 0, 4]‖)) * f x ^ 2 = (∑ x_1 < i, ‖x i - x x_1‖⁻¹) * f x ^ 2 - 4 * (‖x i - !₂[0, 0, -4]‖⁻¹ * f x ^ 2 + ‖x i - !₂[0, 0, 4]‖⁻¹ * f x ^ 2) -/ ring
lemma Te.vi (h : Te f) : Integrable fun x => coulomb nuclei x*f x^2 := by
  simp only [ce]
  --> ⊢ Integrable (fun x => Rep1 f x - ∑ i, At f i x) volume
  refine Integrable.sub (integrable_finset_sum _ fun i _ => integrable_finset_sum _ fun j l => ?_) (integrable_finset_sum _ fun i _ => h.ai i)
  --> i : Fin 6;  x✝ : i ∈ Finset.univ;  j : Fin 6;  l : j ∈ Finset.Iio i
  --> ⊢ Integrable (fun a => 1 / ‖a i - a j‖ * f a ^ 2) volume
  simpa using h.ci ((.proj i : X →L[ℝ] Space)-.proj j) 0 (fun k => Pi.single i (ee k)) (by simp [(Finset.mem_Iio.1 l).ne])
lemma Te.ki (h : Te f) : Integrable (kinetic (fun _ => 1) f) := by
  have c1 := h.d.continuous_fderiv one_ne_zero
  --> c1 : Continuous (fderiv ℝ f)
  exact h.int (by unfold kinetic; fun_prop) (by intro x a b; /-> x : X;  a : f x = 0;  b : fderiv ℝ f x = 0  ⊢ kinetic (fun x => 1) f x = 0 -/ simp [kinetic,b])
lemma te (s : MM.IsState f) : Te f := ⟨s.1.of_le (by simp),s.2.1⟩
lemma en (s : MM.IsState f) : MM.energy f=(∫ x, kinetic (fun _ => 1) f x)+(∫ x, coulomb nuclei x*f x^2)+2 := by
  have h := te s
  --> h : Te f
  have n : nuclearRepulsion nuclei=2 := by
    change nuclearRepulsion [(4,na),(4,nb)]=2
    norm_num [nuclearRepulsion,nab]
  simp only [Particles.energy,MM,molecule,n,add_mul]
  --> ⊢ ∫ (x : Fin 6 → Space), kinetic (fun x => 1) f x + (coulomb nuclei x * f x ^ 2 + 2 * f x ^ 2) = …
  rw [integral_add h.ki (by exact h.vi.add (h.sq.const_mul 2)),integral_add h.vi (h.sq.const_mul 2),integral_const_mul,s.2.2.2]; /-> ⊢ (∫ (a : Fin 6 → Space), kinetic (fun x => 1) f a) + ((∫ (a : Fin 6 → Space), coulomb nuclei a * f a ^ 2) + 2 * 1) = … -/ ring
lemma enl (s : MM.IsState f) : MM.energy f≤(∫ x, kinetic (fun _ => 1) f x)+(∫ x, Rep1 f x)+2 := by
  have h := te s
  --> h : Te f
  have i : Integrable (Rep1 f) := (h.vi.add (integrable_finset_sum .univ fun i _ => h.ai i)).congr (ae_of_all _ fun x => by simp [ce])
  have := integral_mono h.vi i fun x => by
    --> x : Fin 6 → Space  ⊢ coulomb nuclei x * f x ^ 2 ≤ Rep1 f x
    simp only [ce]; /-> ⊢ Rep1 f x - ∑ i, At f i x ≤ Rep1 f x -/ exact sub_le_self _ (by unfold At; /-> ⊢ 0 ≤ ∑ i, 4 * (1 / ‖x i - na‖ * f x ^ 2 + 1 / ‖x i - nb‖ * f x ^ 2) -/ positivity)
  --> this : ∫ (x : Fin 6 → Space), coulomb nuclei x * f x ^ 2 ≤ ∫ (x : Fin 6 → Space), Rep1 f x
  rw [en s]; /-> ⊢ (… + ∫ (x : Fin 6 → Space), coulomb nuclei x * f x ^ 2) + 2 ≤ ((∫ (x : Fin 6 → Space), kinetic (fun x => 1) f x) + ∫ (x : X), Rep1 f x) + 2 -/ linarith
lemma key (s : MM.IsState f) (g K l : ℝ) (k : 9≤K) (e : K=8*(1+5*g^2)) (e2 : l= -16*g*(1+2*g)/K) :
    l*momentumCorrelation f ≤ MM.energy f-2+6*(K+0.63) := by
  have h := te s
  --> h : Te f
  have c1 := h.d.continuous_fderiv one_ne_zero
  --> c1 : Continuous (fderiv ℝ f)
  let v (i : Fin 6) (k : Fin 3) : X := (1-g) • (Pi.single i (ee k) : X)+g • ∑ j, (Pi.single j (ee k) : X)
  have a := Finset.sum_le_sum (s := .univ) fun i _ => att h i K k (v i) (by intro k; /-> i : Fin 6;  x✝ : i ∈ Finset.univ;  k : Fin 3  ⊢ v i k i = ee k -/ simp [v,← add_smul])
  --> a : ∑ i, ∫ (x : X), At f i x ≤ ∑ i, ∫ (x : X), BB f K (v i) x
  rw [← integral_finset_sum _ fun i _ => h.ai i,← integral_finset_sum _ fun i _ => h.bi K _] at a
  --> a : ∫ (a : X), ∑ i, At f i a ≤ ∫ (a : X), ∑ i, BB f K (v i) a
  have b : ∫ x, -(coulomb nuclei x*f x^2) ≤ ∫ x, ∑ i, At f i x :=
    integral_mono h.vi.neg (integrable_finset_sum _ fun i _ => h.ai i) fun x => by
      --> x : Fin 6 → Space  ⊢ -(coulomb nuclei x * f x ^ 2) ≤ ∑ i, At f i x
      have : 0≤Rep1 f x := by unfold Rep1; /-> ⊢ 0 ≤ ∑ i, ∑ j < i, 1 / ‖x i - x j‖ * f x ^ 2 -/ positivity
      simp only [ce]; /-> ⊢ -(Rep1 f x - ∑ i, At f i x) ≤ ∑ i, At f i x -/ linarith
  let A := fun x => ∑ i : Fin 6, ∑ j ∈ Finset.Iio i, ∑ k, fderiv ℝ f x (Pi.single i (ee k))*fderiv ℝ f x (Pi.single j (ee k))
  have I : Integrable A := h.int (by fun_prop) (by intro x a b; /-> x : X;  a : f x = 0;  b : fderiv ℝ f x = 0  ⊢ A x = 0 -/ simp [A,b])
  have E (x) : ∑ i, BB f K (v i) x=kinetic (fun _ => 1) f x+6*(K+0.63)*f x^2-l*A x := by
    have io (i : Fin 6) : Finset.Iio i=Finset.univ.filter (· < i) := by ext; /-> ⊢ a✝ ∈ Finset.Iio i ↔ a✝ ∈ {x | x < i} -/ simp
    simp only [BB,v,A,kinetic,map_add,map_smul,map_sum,smul_eq_mul,io,Finset.sum_filter,ee]
    simp only [Fin.sum_univ_six,Fin.sum_univ_three,Fin.reduceLT,if_true,if_false,lt_self_iff_false]
    rw [e2,e]; field_simp; ring
  --> E : ∀ (x : X), ∑ i, BB f K (v i) x = kinetic (fun x => 1) f x + 6 * (K + 0.63) * f x ^ 2 - l * A x
  simp only [E] at a
  --> a : ∫ (a : X), ∑ i, At f i a ≤ ∫ (a : X), kinetic (fun x => 1) f a + 6 * (K + 0.63) * f a ^ 2 - l * A a
  rw [integral_sub (by exact h.ki.add (h.sq.const_mul _)) (I.const_mul _),integral_add h.ki (h.sq.const_mul _),integral_const_mul,integral_const_mul,s.2.2.2] at a
  --> a : ∫ (a : X), ∑ i, At f i a ≤ (∫ (a : Fin 6 → Space), kinetic (fun x => 1) f a) + 6 * (K + 0.63) * 1 - l * ∫ (a : X), A a
  rw [integral_neg] at b
  --> b : -∫ (a : Fin 6 → Space), coulomb nuclei a * f a ^ 2 ≤ ∫ (x : X), ∑ i, At f i x
  rw [en s,show momentumCorrelation f=∫ x, A x from rfl]; /-> ⊢ l * ∫ (x : X), A x ≤ ((∫ (x : Fin 6 → Space), kinetic (fun x => 1) f x) + ∫ (x : Fin 6 → Space), coulomb nuclei x * f x ^ 2) + 2 - 2 + 6 * (K + 0.63) -/ linarith
def po (x : X) := (x 0 0-x 1 0)*(x 0 0-x 2 0)*(x 1 0-x 2 0)*((x 3 0-x 4 0)*(x 3 0-x 5 0)*(x 4 0-x 5 0))
lemma pp : Pauli 3 po := by
  intro i j a b x
  fin_cases i <;> fin_cases j <;> simp at a b <;> simp [po,Equiv.swap_apply_def] <;> ring
lemma ex : ∃ f, MM.IsState f := …  -- left out, as it's proved elsewhere
lemma ge2 : MM.groundEnergy≤2 := …  -- left out, as it's proved elsewhere
lemma bds (s : MM.IsState f) (e : MM.energy f≤MM.groundEnergy+0.00001) :
    -109.83≤ momentumCorrelation f ∧ momentumCorrelation f≤299.47 := by
  have a := key s (-0.17) _ _ (by norm_num) rfl rfl
  --> a : -16 * -0.17 * (1 + 2 * -0.17) / (8 * (1 + 5 * (-0.17) ^ 2)) * momentumCorrelation f ≤ MM.energy f - 2 + 6 * (8 * (1 + 5 * (-0.17) ^ 2) + 0.63)
  have b := key s (1/3) _ _ (by norm_num) rfl rfl
  --> b : -16 * (1 / 3) * (1 + 2 * (1 / 3)) / (8 * (1 + 5 * (1 / 3) ^ 2)) * momentumCorrelation f ≤ MM.energy f - 2 + 6 * (8 * (1 + 5 * (1 / 3) ^ 2) + 0.63)
  norm_num at a b
  --> a : 748 / 3815 * momentumCorrelation f ≤ MM.energy f - 2 + 14679 / 250
  --> b : -(5 / 7 * momentumCorrelation f) ≤ MM.energy f - 2 + 11767 / 150
  constructor <;> linarith [ge2]
theorem main : Facts → Claim (-109.83) ∧ ¬Claim (299.471) := by
  intro _
  --> a✝ : Facts
  let S := {a | ∃ ε>0, ∀ f, MM.IsState f → MM.energy f≤MM.groundEnergy+ε → a≤ momentumCorrelation f}
  have m : (-109.83:ℝ)∈S := ⟨0.00001,by norm_num,fun f s e => (bds s e).1⟩
  have u : ∀ a∈S, a≤299.47 := by
    rintro a ⟨e,p,h⟩
    --> a e : ℝ;  p : e > 0
    --> h : ∀ (f : (Fin 6 → Space) → ℝ), MM.IsState f → MM.energy f ≤ MM.groundEnergy + e → a ≤ momentumCorrelation f
    obtain ⟨_,⟨f,s,rfl⟩,l⟩ := Real.lt_sInf_add_pos (Set.Nonempty.image MM.energy (s := {f | MM.IsState f}) ex) (lt_min p (show (0:ℝ)<0.00001 by norm_num))
    --> f : (Fin 6 → Space) → ℝ;  s : f ∈ {f | MM.IsState f}
    --> l : MM.energy f < sInf (MM.energy '' {f | MM.IsState f}) + min e 1e-5
    exact (h f s (l.le.trans (add_le_add le_rfl (min_le_left _ _)))).trans (bds s (l.le.trans (add_le_add le_rfl (min_le_right _ _)))).2
  exact ⟨le_csSup ⟨_,u⟩ m,not_le.2 ((csSup_le ⟨_,m⟩ u).trans_lt (by norm_num))⟩
```
